# Two isomers of CHN: bounds proved in Lean

## Problem

I want rigorous lower and upper bounds on the ground-state energy of CHN at a geometry A minus that at a geometry B, in hartree. A is hydrogen isocyanide (HNC). B is hydrogen cyanide (HCN). The Hamiltonian is the nonrelativistic Coulomb one, with fixed point nuclei, and each energy includes their repulsion. The Lean file below gives their positions in bohr. Each energy is the infimum over states of every spin.

## Result

The exact value is between -1260.6 and 1260.7.

## The claim in Lean 4

```lean
import Mathlib

open MeasureTheory

abbrev Space := EuclideanSpace ℝ (Fin 3)

/-- `N` quantum particles: their masses, their potential energy, and a condition on their wave function. -/
structure Particles (N : ℕ) where
  mass : Fin N → ℝ
  potential : (Fin N → Space) → ℝ
  Allowed : ((Fin N → Space) → ℝ) → Prop

def Particles.IsState {N : ℕ} (S : Particles N) (ψ : (Fin N → Space) → ℝ) : Prop :=
  ContDiff ℝ (⊤ : ℕ∞) ψ ∧ HasCompactSupport ψ ∧ S.Allowed ψ ∧ ∫ x, ψ x ^ 2 = 1

noncomputable def kinetic {N : ℕ} (mass : Fin N → ℝ) (ψ : (Fin N → Space) → ℝ)
    (x : Fin N → Space) : ℝ :=
  ∑ i, ∑ k, fderiv ℝ ψ x (Pi.single i (EuclideanSpace.single k 1)) ^ 2 / (2 * mass i)

noncomputable def Particles.energy {N : ℕ} (S : Particles N) (ψ : (Fin N → Space) → ℝ) : ℝ :=
  ∫ x, (kinetic S.mass ψ x + S.potential x * ψ x ^ 2)

noncomputable def Particles.groundEnergy {N : ℕ} (S : Particles N) : ℝ :=
  sInf (S.energy '' {ψ | S.IsState ψ})

/-- The Pauli principle for electrons, of which the first `up` have spin up and the rest spin down. -/
def Pauli {N : ℕ} (up : ℕ) (ψ : (Fin N → Space) → ℝ) : Prop :=
  ∀ i j : Fin N, i ≠ j → (i.val < up ↔ j.val < up) → ∀ x, ψ (x ∘ Equiv.swap i j) = -ψ x

/-- The Coulomb energy of electrons at `x`, among nuclei given as (charge, position). -/
noncomputable def coulomb {N : ℕ} (nuclei : List (ℝ × Space)) (x : Fin N → Space) : ℝ :=
  ∑ i, ((∑ j ∈ Finset.Iio i, 1 / ‖x i - x j‖) - (nuclei.map fun n => n.1 / ‖x i - n.2‖).sum)

/-- The Coulomb repulsion of the nuclei, with each pair counted once. -/
noncomputable def nuclearRepulsion : List (ℝ × Space) → ℝ
  | [] => 0
  | n :: rest => (rest.map fun m => n.1 * m.1 / ‖n.2 - m.2‖).sum + nuclearRepulsion rest

/-- `N` electrons, `up` of them with spin up, among fixed nuclei. -/
noncomputable def molecule (N up : ℕ) (nuclei : List (ℝ × Space)) : Particles N where
  mass _ := 1
  potential x := coulomb nuclei x + nuclearRepulsion nuclei
  Allowed := Pauli up

/-- The same particles, with a further condition on their wave function. -/
def Particles.restrict {N : ℕ} (S : Particles N) (P : ((Fin N → Space) → ℝ) → Prop) : Particles N :=
  { S with Allowed := fun ψ => S.Allowed ψ ∧ P ψ }

/-- The same particles, with `V` added to their potential energy. -/
def Particles.perturb {N : ℕ} (S : Particles N) (V : (Fin N → Space) → ℝ) : Particles N :=
  { S with potential := fun x => S.potential x + V x }

/-- The energy levels, by the min-max principle. They are counted from 0, with multiplicity. -/
noncomputable def Particles.level {N : ℕ} (S : Particles N) (k : ℕ) : ℝ :=
  sInf {E | ∃ ψ : Fin (k + 1) → (Fin N → Space) → ℝ, ∀ c : Fin (k + 1) → ℝ, ∑ a, c a ^ 2 = 1 →
    S.IsState (∑ a, c a • ψ a) ∧ S.energy (∑ a, c a • ψ a) ≤ E}

noncomputable def mean {N : ℕ} (f ψ : (Fin N → Space) → ℝ) : ℝ :=
  ∫ x, f x * ψ x ^ 2

/-- The value of `A` in the ground state, or its least value if there are several: the lower limit of
`A ψ` as the energy of `ψ` tends to the lowest. -/
noncomputable def Particles.groundValue {N : ℕ} (S : Particles N) (A : ((Fin N → Space) → ℝ) → ℝ) : ℝ :=
  sSup {a | ∃ ε > 0, ∀ ψ, S.IsState ψ → S.energy ψ ≤ S.groundEnergy + ε → a ≤ A ψ}

noncomputable def geometryA : List (ℝ × Space) :=
  [(7, !₂[0, 0, -0.812]), (6, !₂[0, 0, 1.397]), (1, !₂[0, 0, -2.692])]

noncomputable def geometryB : List (ℝ × Space) :=
  [(6, !₂[0, 0, -0.946]), (7, !₂[0, 0, 1.233]), (1, !₂[0, 0, -2.959])]

noncomputable def quantity : ℝ :=
  (molecule 14 7 geometryA).groundEnergy
    - (molecule 14 7 geometryB).groundEnergy

def Claim (bound : ℝ) : Prop :=
  bound ≤ quantity
```

## Numerical facts

These assertions were checked in ball arithmetic. The proof assumes them, as the proposition `Facts` about exact real numbers, with their definitions in the namespace `Numerics`. A body of `...` stands for an array in the certificate.

```python
# Left out here: 67 repetitive lines, which define qm_gauss_derivative, qm_gauss_coefficient, qm_boys_down, qm_hermite_coulomb, qm_expansion, qm_product, qm_overlap, qm_slopes, qm_triple.

# Exponents of the primitives, seven for each nucleus.
def ex(j: Nat) -> Real:
    return 0.15 if j == 0 else 0.6 if j == 1 else 2.4 if j == 2 else 9.6 if j == 3 else 38 if j == 4 else 150 if j == 5 else 600

# Charges and positions of the nuclei in molecule m: 0 is geometryA, 1 is geometryB.
def Zn(m: Nat, a: Nat) -> Real:
    return (7 if a == 0 else 6 if a == 1 else 1) if m == 0 else (6 if a == 0 else 7 if a == 1 else 1)

def Xn(m: Nat, a: Nat, k: Nat) -> Real:
    z = (-0.812 if a == 0 else 1.397 if a == 1 else -2.692) if m == 0 else (-0.946 if a == 0 else 1.233 if a == 1 else -2.959)
    return 0 if k < 2 else z

# The centre and exponent of primitive p: on nucleus p // 7.
def cen(m: Nat, p: Nat, k: Nat) -> Real:
    return Xn(m, p // 7, k)

def pe(p: Nat) -> Real:
    return ex(p % 7)

# One-dimensional pieces, as in QM.Gaussian.
def ov(a: Real, A: Real, b: Real, B: Real) -> Real:
    return qm_overlap(a, A, 0, b, B, 0)

def sl(a: Real, A: Real, b: Real, B: Real) -> Real:
    return qm_slopes(a, A, 0, b, B, 0)

def kp(a: Real, A: Real, b: Real, B: Real) -> Real:
    return qm_product(a, A, 0, b, B, 0, 0)

@table(2, NP, NP)
def S(m: Nat, p: Nat, q: Nat) -> Real:
    return ov(pe(p), cen(m, p, 0), pe(q), cen(m, q, 0)) * ov(pe(p), cen(m, p, 1), pe(q), cen(m, q, 1)) * ov(pe(p), cen(m, p, 2), pe(q), cen(m, q, 2))

# The kinetic energy, and the attraction of all nuclei, of two primitives.
def Tkin(m: Nat, p: Nat, q: Nat) -> Real:
    a = pe(p)
    b = pe(q)
    A0 = cen(m, p, 0)
    A1 = cen(m, p, 1)
    A2 = cen(m, p, 2)
    B0 = cen(m, q, 0)
    B1 = cen(m, q, 1)
    B2 = cen(m, q, 2)
    return (sl(a, A0, b, B0) * ov(a, A1, b, B1) * ov(a, A2, b, B2) + ov(a, A0, b, B0) * sl(a, A1, b, B1) * ov(a, A2, b, B2) + ov(a, A0, b, B0) * ov(a, A1, b, B1) * sl(a, A2, b, B2)) / 2

def Vnuc(m: Nat, p: Nat, q: Nat) -> Real:
    a = pe(p)
    b = pe(q)
    A0 = cen(m, p, 0)
    A1 = cen(m, p, 1)
    A2 = cen(m, p, 2)
    B0 = cen(m, q, 0)
    B1 = cen(m, q, 1)
    B2 = cen(m, q, 2)
    s = a + b
    P0 = (a * A0 + b * B0) / (a + b)
    P1 = (a * A1 + b * B1) / (a + b)
    P2 = (a * A2 + b * B2) / (a + b)
    K = kp(a, A0, b, B0) * kp(a, A1, b, B1) * kp(a, A2, b, B2)
    return -(Zn(m, 0) * (2 * pi / s) * K * qm_hermite_coulomb(s, 0, 0, 0, P0 - Xn(m, 0, 0), P1 - Xn(m, 0, 1), P2 - Xn(m, 0, 2))
        + Zn(m, 1) * (2 * pi / s) * K * qm_hermite_coulomb(s, 0, 0, 0, P0 - Xn(m, 1, 0), P1 - Xn(m, 1, 1), P2 - Xn(m, 1, 2))
        + Zn(m, 2) * (2 * pi / s) * K * qm_hermite_coulomb(s, 0, 0, 0, P0 - Xn(m, 2, 0), P1 - Xn(m, 2, 1), P2 - Xn(m, 2, 2)))

@table(2, NP, NP)
def H(m: Nat, p: Nat, q: Nat) -> Real:
    return Tkin(m, p, q) + Vnuc(m, p, q)

# The repulsion of the products of primitives (p q) and (r s).
def Gf(m: Nat, p: Nat, q: Nat, r: Nat, s: Nat) -> Real:
    a = pe(p)
    b = pe(q)
    c = pe(r)
    d = pe(s)
    A0 = cen(m, p, 0)
    A1 = cen(m, p, 1)
    A2 = cen(m, p, 2)
    B0 = cen(m, q, 0)
    B1 = cen(m, q, 1)
    B2 = cen(m, q, 2)
    C0 = cen(m, r, 0)
    C1 = cen(m, r, 1)
    C2 = cen(m, r, 2)
    D0 = cen(m, s, 0)
    D1 = cen(m, s, 1)
    D2 = cen(m, s, 2)
    Kpq = kp(a, A0, b, B0) * kp(a, A1, b, B1) * kp(a, A2, b, B2)
    Krs = kp(c, C0, d, D0) * kp(c, C1, d, D1) * kp(c, C2, d, D2)
    P0 = (a * A0 + b * B0) / (a + b)
    P1 = (a * A1 + b * B1) / (a + b)
    P2 = (a * A2 + b * B2) / (a + b)
    Q0 = (c * C0 + d * D0) / (c + d)
    Q1 = (c * C1 + d * D1) / (c + d)
    Q2 = (c * C2 + d * D2) / (c + d)
    return 2 * pi ** 2 * sqrt(pi / (a + b + (c + d))) / ((a + b) * (c + d)) * Kpq * Krs * qm_hermite_coulomb((a + b) * (c + d) / (a + b + (c + d)), 0, 0, 0, P0 - Q0, P1 - Q1, P2 - Q2)

@table(2, NP, NP, NP, NP)
def G(m: Nat, p: Nat, q: Nat, r: Nat, s: Nat) -> Real:
    return Gf(m, p, q, r, s)

# The coefficients of the occupied orbitals, before orthonormalisation. Optimised outside this file.
def C(m: Nat, i: Nat, p: Nat) -> Real: ...

@table(2, NO, NO)
def W(m: Nat, i: Nat, j: Nat) -> Real:
    return sum(C(m, j, p) * sum(S(m, p, q) * C(m, i, q) for q in range(NP)) for p in range(NP)) - sum(W(m, k, j) * W(m, k, i) / W(m, k, k) for k in range(i))

@table(2, NO, NP)
def U(m: Nat, i: Nat, p: Nat) -> Real:
    return (C(m, i, p) - sum(W(m, k, i) / sqrt(W(m, k, k)) * U(m, k, p) for k in range(i))) / sqrt(W(m, i, i))

@table(2, NP, NP)
def Pm(m: Nat, p: Nat, q: Nat) -> Real:
    return sum(U(m, i, p) * U(m, i, q) for i in range(NO))

def Enuc(m: Nat) -> Real:
    return sum(Zn(m, a) * Zn(m, b) / sqrt(sum((Xn(m, a, k) - Xn(m, b, k)) ** 2 for k in range(3))) for a in range(3) for b in range(a))

def Ecal(m: Nat) -> Real:
    return Enuc(m) + sum((Pm(m, p, q) + Pm(m, p, q)) * H(m, p, q) for p in range(NP) for q in range(NP)) + sum(((Pm(m, p, q) + Pm(m, p, q)) * (Pm(m, r, s) + Pm(m, r, s)) - Pm(m, p, s) * Pm(m, q, r) - Pm(m, p, s) * Pm(m, q, r)) * G(m, p, q, r, s) for p in range(NP) for q in range(NP) for r in range(NP) for s in range(NP)) / 2

assert all(W(m, i, i) > 0 for m in range(2) for i in range(NO))
assert show(Ecal(0)) <= -87.5
assert show(Ecal(1)) <= -87.4
assert show(Enuc(0)) >= 24
assert show(Enuc(1)) >= 23.9
```

The certificate's arrays, by value or by size: C: 2 × 7 × 21.

The calls to `show` printed:

```text
[-87.51684500823205380337140 +/- 2.03e-24]
[-87.45905559587261800209024 +/- 2.54e-24]
[24.20388379825478840480167 +/- 3.41e-24]
[23.92537000131447682556264 +/- 7.68e-25]
```

## Proof

Comments that start with `-->` or `/->` are Lean's own output: what is new in the first goal and its hypotheses before the next tactic, apart from very long entries. In them, … is a subterm that hasn't changed since that goal or hypothesis was last shown.

```lean
-- Left out here: 1133 repetitive declarations (Config, unit, unitOf, …, Main).
section
open MeasureTheory QM Numerics
namespace Main

noncomputable def cenV (m p : ℕ) : Space :=
  !₂[Numerics.cen m p 0, Numerics.cen m p 1, Numerics.cen m p 2]

noncomputable def bas (m p : ℕ) : Space → ℝ := gto (Numerics.pe p) (cenV m p) 0

lemma pe_pos (p : ℕ) : 0 < Numerics.pe p := by
  unfold Numerics.pe Numerics.ex
  --> ⊢ 0 < if p % 7 = 0 then 0.15 else if p % 7 = 1 then 0.6 else if p % 7 = 2 then 2.4 else if p % 7 = 3 then 9.6 else ↑(if p % 7 = 4 then 38 else if p % 7 = 5 then 150 else 600)
  split_ifs <;> norm_num

lemma bas_trial (m p : ℕ) : Trial (bas m p) := trial_gto (pe_pos p)

lemma overlap_eq (m p q : ℕ) : ∫ y, bas m p y * bas m q y = Numerics.S m p q := by
  unfold bas
  --> ⊢ ∫ (y : Space), gto (pe p) (cenV m p) 0 y * gto (pe q) (cenV m q) 0 y = S m p q
  rw [gto_overlap (add_pos (pe_pos p) (pe_pos q))]
  --> ⊢ ∏ k, qm_overlap (pe p) ((cenV m p).ofLp k) (0 k) (pe q) ((cenV m q).ofLp k) (0 k) = S m p q
  simp [Fin.prod_univ_three, Numerics.S, Numerics.ov, cenV]

lemma orbitals_U (m : ℕ) (hpos : ∀ i < 7, 0 < Numerics.W m i i) :
    Orbitals 7 (combine Numerics.NP (bas m) (fun i p => Numerics.U m i p)) := by
  apply orbitals_of_gramSchmidt (b := bas m) (M := Numerics.NP) (n := 7)
    (U := fun i p => Numerics.U m i p) (S := fun p q => Numerics.S m p q)
    (C := fun i p => Numerics.C m i p) (W := fun i j => Numerics.W m i j)
  --> ⊢ ∀ p < NP, Trial (bas m p)
  · intro p _; /-> p : ℕ;  a✝ : p < NP -/ exact bas_trial m p
  --> ⊢ ∀ p < NP, ∀ q < NP, ∫ (y : Space), bas m p y * bas m q y = S m p q
  · intro p _ q _; /-> p : ℕ;  a✝¹ : p < NP;  q : ℕ;  a✝ : q < NP -/ exact overlap_eq m p q
  --> ⊢ ∀ j < 7, ∀ i ≤ j, W m i j = ∑ p ∈ Finset.range NP, C m j p * ∑ q ∈ Finset.range NP, S m p q * C m i q - ∑ k ∈ Finset.range i, W m k j * W m k i / W m k k
  · intro j _ i _; /-> j : ℕ;  a✝¹ : j < 7;  i : ℕ;  a✝ : i ≤ j -/ rw [Numerics.W]
  --> ⊢ ∀ (i p : ℕ), U m i p = (C m i p - ∑ k ∈ Finset.range i, W m k i / √(W m k k) * U m k p) / √(W m i i)
  · intro i p; /-> i p : ℕ -/ rw [Numerics.U]
  --> ⊢ ∀ i < 7, 0 < W m i i
  · intro i hi; /-> i : ℕ;  hi : i < 7 -/ exact hpos i hi

lemma nuc_eq (m : ℕ) (nuc : List (ℝ × Space)) (hnuc : nuc = nucleiOf 3 (Numerics.Zn m) (Numerics.Xn m)) :
    nuclearRepulsion nuc = Numerics.Enuc m := by
  subst hnuc
  --> ⊢ nuclearRepulsion (nucleiOf 3 (Zn m) (Xn m)) = Enuc m
  rw [nuclearRepulsion_nucleiOf]
  --> ⊢ ∑ a ∈ Finset.range 3, ∑ b ∈ Finset.range a, Zn m a * Zn m b / √(∑ k ∈ Finset.range 3, (Xn m a k - Xn m b k) ^ 2) = Enuc m
  rfl

lemma pot_list (m : ℕ) (y : Space) :
    ((nucleiOf 3 (Numerics.Zn m) (Numerics.Xn m)).map fun n => n.1 / ‖y - n.2‖).sum =
      Numerics.Zn m 0 / ‖y - !₂[Numerics.Xn m 0 0, Numerics.Xn m 0 1, Numerics.Xn m 0 2]‖
      + Numerics.Zn m 1 / ‖y - !₂[Numerics.Xn m 1 0, Numerics.Xn m 1 1, Numerics.Xn m 1 2]‖
      + Numerics.Zn m 2 / ‖y - !₂[Numerics.Xn m 2 0, Numerics.Xn m 2 1, Numerics.Xn m 2 2]‖ := by
  simp [nucleiOf, List.range_succ, add_assoc]


lemma pot_split (Z0 Z1 Z2 : ℝ) (C0 C1 C2 : Space) (f g : Space → ℝ) (hf : Trial f) (hg : Trial g) :
    ∫ y, -(Z0 / ‖y - C0‖ + Z1 / ‖y - C1‖ + Z2 / ‖y - C2‖) * (f y * g y) =
      -(Z0 * (∫ y, 1 / ‖y - C0‖ * (f y * g y))) - Z1 * (∫ y, 1 / ‖y - C1‖ * (f y * g y))
        - Z2 * (∫ y, 1 / ‖y - C2‖ * (f y * g y)) := by
  have hr : Rapid (fun y => f y * g y) := by fun_prop
  have I : ∀ C : Space, Integrable fun y => 1 / ‖y - C‖ * (f y * g y) := fun C =>
    ((show Weight fun y : Space => 1 / ‖y - C‖ by fun_prop).mul_rapid hr).integrable
  have e : (fun y : Space => -(Z0 / ‖y - C0‖ + Z1 / ‖y - C1‖ + Z2 / ‖y - C2‖) * (f y * g y)) =
      fun y => -(Z0 * (1 / ‖y - C0‖ * (f y * g y))) + -(Z1 * (1 / ‖y - C1‖ * (f y * g y)))
        + -(Z2 * (1 / ‖y - C2‖ * (f y * g y))) := by
    funext y; /-> y : Space  ⊢ -(Z0 / ‖y - C0‖ + Z1 / ‖y - C1‖ + Z2 / ‖y - C2‖) * (f y * g y) = -(Z0 * (1 / ‖y - C0‖ * (f y * g y))) + -(Z1 * (1 / ‖y - C1‖ * (f y * g y))) + -(Z2 * (1 / ‖y - C2‖ * (f y * g y))) -/ ring
  have J0 : Integrable fun y : Space => -(Z0 * (1 / ‖y - C0‖ * (f y * g y))) := ((I C0).const_mul Z0).neg
  have J1 : Integrable fun y : Space => -(Z1 * (1 / ‖y - C1‖ * (f y * g y))) := ((I C1).const_mul Z1).neg
  have J2 : Integrable fun y : Space => -(Z2 * (1 / ‖y - C2‖ * (f y * g y))) := ((I C2).const_mul Z2).neg
  have I01 : ∫ y : Space, (-(Z0 * (1 / ‖y - C0‖ * (f y * g y))) + -(Z1 * (1 / ‖y - C1‖ * (f y * g y)))) =
      (∫ y : Space, -(Z0 * (1 / ‖y - C0‖ * (f y * g y)))) + ∫ y : Space, -(Z1 * (1 / ‖y - C1‖ * (f y * g y))) :=
    integral_add J0 J1
  have I012 : ∫ y : Space, ((-(Z0 * (1 / ‖y - C0‖ * (f y * g y))) + -(Z1 * (1 / ‖y - C1‖ * (f y * g y)))) +
      -(Z2 * (1 / ‖y - C2‖ * (f y * g y)))) =
      (∫ y : Space, (-(Z0 * (1 / ‖y - C0‖ * (f y * g y))) + -(Z1 * (1 / ‖y - C1‖ * (f y * g y))))) +
        ∫ y : Space, -(Z2 * (1 / ‖y - C2‖ * (f y * g y))) :=
    integral_add (J0.add J1) J2
  rw [e, I012, I01, integral_neg, integral_neg, integral_neg, integral_const_mul, integral_const_mul,
    integral_const_mul]
  --> ⊢ -(Z0 * ∫ (a : Space), 1 / ‖a - C0‖ * (f a * g a)) + -(Z1 * ∫ (a : Space), 1 / ‖a - C1‖ * (f a * g a)) + -(Z2 * ∫ (a : Space), 1 / ‖a - C2‖ * (f a * g a)) = …
  ring

lemma hpq_pos (p q : ℕ) : 0 < Numerics.pe p + Numerics.pe q := add_pos (pe_pos p) (pe_pos q)

lemma slopes_eq (m p q : ℕ) (k : Fin 3) : ∫ x, pd (unit k) (bas m p) x * pd (unit k) (bas m q) x =
    ∏ j, (if j = k then qm_slopes (Numerics.pe p) (cenV m p j) 0 (Numerics.pe q) (cenV m q j) 0
      else qm_overlap (Numerics.pe p) (cenV m p j) 0 (Numerics.pe q) (cenV m q j) 0) := by
  unfold bas
  --> ⊢ ∫ (x : Space), pd (unit k) (gto (pe p) (cenV m p) 0) x * pd (unit k) (gto (pe q) (cenV m q) 0) x = …
  rw [gto_slopes (hpq_pos p q) k]
  --> ⊢ (∏ j, if j = k then qm_slopes (pe p) ((cenV m p).ofLp j) (0 j) (pe q) ((cenV m q).ofLp j) (0 j) else qm_overlap (pe p) ((cenV m p).ofLp j) (0 j) (pe q) ((cenV m q).ofLp j) (0 j)) = …
  simp

lemma coul_eq (m p q : ℕ) (C : Space) : ∫ y, 1 / ‖y - C‖ * (bas m p y * bas m q y) =
    2 * Real.pi / (Numerics.pe p + Numerics.pe q) *
      ((kp (Numerics.pe p) (cen m p 0) (Numerics.pe q) (cen m q 0) *
        kp (Numerics.pe p) (cen m p 1) (Numerics.pe q) (cen m q 1)) *
        kp (Numerics.pe p) (cen m p 2) (Numerics.pe q) (cen m q 2)) *
      qm_hermite_coulomb (Numerics.pe p + Numerics.pe q) 0 0 0
        ((Numerics.pe p * cen m p 0 + Numerics.pe q * cen m q 0) / (Numerics.pe p + Numerics.pe q) - C 0)
        ((Numerics.pe p * cen m p 1 + Numerics.pe q * cen m q 1) / (Numerics.pe p + Numerics.pe q) - C 1)
        ((Numerics.pe p * cen m p 2 + Numerics.pe q * cen m q 2) / (Numerics.pe p + Numerics.pe q) - C 2) := by
  unfold bas
  --> ⊢ ∫ (y : Space), 1 / ‖y - C‖ * (gto (pe p) (cenV m p) 0 y * gto (pe q) (cenV m q) 0 y) = …
  rw [gto_coulomb (hpq_pos p q)]
  --> ⊢ (2 * Real.pi / (pe p + pe q) * hermiteSum (pe p) (cenV m p) 0 (pe q) (cenV m q) 0 fun t => hermiteCoulomb 0 (pe p + pe q) t (productCentre (pe p) (cenV m p) (pe q) (cenV m q) - C)) = …
  simp [hermiteSum, hermiteCoulomb_eq, productCentre, cenV, Numerics.kp]
  ring

lemma h_eq (m p q : ℕ) (nuc : List (ℝ × Space)) (hnuc : nuc = nucleiOf 3 (Numerics.Zn m) (Numerics.Xn m)) :
    form₁ (fun y => -(nuc.map fun n => n.1 / ‖y - n.2‖).sum) (bas m p) (bas m q) = Numerics.H m p q := by
  subst hnuc
  --> ⊢ form₁ (fun y => -(List.map (fun n => n.1 / ‖y - n.2‖) (nucleiOf 3 (Zn m) (Xn m))).sum) (bas m p) (bas m q) = H m p q
  have hV : (fun y : Space => -((nucleiOf 3 (Numerics.Zn m) (Numerics.Xn m)).map fun n => n.1 / ‖y - n.2‖).sum) =
      fun y => -(Numerics.Zn m 0 / ‖y - !₂[Numerics.Xn m 0 0, Numerics.Xn m 0 1, Numerics.Xn m 0 2]‖
      + Numerics.Zn m 1 / ‖y - !₂[Numerics.Xn m 1 0, Numerics.Xn m 1 1, Numerics.Xn m 1 2]‖
      + Numerics.Zn m 2 / ‖y - !₂[Numerics.Xn m 2 0, Numerics.Xn m 2 1, Numerics.Xn m 2 2]‖) := by
    funext y; /-> y : Space  ⊢ -(List.map (fun n => n.1 / ‖y - n.2‖) (nucleiOf 3 (Zn m) (Xn m))).sum = -(Zn m 0 / ‖y - !₂[Xn m 0 0, Xn m 0 1, Xn m 0 2]‖ + Zn m 1 / ‖y - !₂[Xn m 1 0, Xn m 1 1, Xn m 1 2]‖ + Zn m 2 / ‖y - !₂[Xn m 2 0, Xn m 2 1, Xn m 2 2]‖) -/ rw [pot_list]
  rw [hV, form₁_eq (by fun_prop) (bas_trial m p) (bas_trial m q)]
  --> ⊢ ∑ k, (∫ (x : Space), pd (unit k) (bas m p) x * pd (unit k) (bas m q) x) / 2 + ∫ (x : Space), -(Zn m 0 / ‖x - !₂[Xn m 0 0, Xn m 0 1, Xn m 0 2]‖ + Zn m 1 / ‖x - !₂[Xn m 1 0, Xn m 1 1, Xn m 1 2]‖ + Zn m 2 / ‖x - !₂[Xn m 2 0, Xn m 2 1, Xn m 2 2]‖) * (bas m p x * bas m q x) = H m p q
  rw [pot_split _ _ _ _ _ _ _ _ (bas_trial m p) (bas_trial m q)]
  --> ⊢ … + ((-(Zn m 0 * ∫ (y : Space), 1 / ‖y - !₂[Xn m 0 0, Xn m 0 1, Xn m 0 2]‖ * (bas m p y * bas m q y)) - Zn m 1 * ∫ (y : Space), 1 / ‖y - !₂[Xn m 1 0, Xn m 1 1, Xn m 1 2]‖ * (bas m p y * bas m q y)) - Zn m 2 * ∫ (y : Space), 1 / ‖y - !₂[Xn m 2 0, Xn m 2 1, Xn m 2 2]‖ * (bas m p y * bas m q y)) = H m p q
  rw [Fin.sum_univ_three, slopes_eq, slopes_eq, slopes_eq]
  have c0 := coul_eq m p q (!₂[Xn m 0 0, Xn m 0 1, Xn m 0 2])
  have c1 := coul_eq m p q (!₂[Xn m 1 0, Xn m 1 1, Xn m 1 2])
  have c2 := coul_eq m p q (!₂[Xn m 2 0, Xn m 2 1, Xn m 2 2])
  simp only [c0, c1, c2]
  simp only [Fin.prod_univ_three]
  simp [Numerics.H, Numerics.Tkin, Numerics.Vnuc, Numerics.kp, Numerics.sl, Numerics.ov, cenV]
  ring

lemma g_eq (m p q r s : ℕ) :
    ∫ y, ∫ z, (bas m p * bas m q) y * (bas m r * bas m s) z / ‖y - z‖ = Numerics.G m p q r s := by
  unfold bas
  --> ⊢ ∫ (y : Space) (z : Space), (gto (pe p) (cenV m p) 0 * gto (pe q) (cenV m q) 0) y * (gto (pe r) (cenV m r) 0 * gto (pe s) (cenV m s) 0) z / ‖y - z‖ = G m p q r s
  simp only [Pi.mul_apply]
  --> ⊢ ∫ (y : Space) (z : Space), gto (pe p) (cenV m p) 0 y * gto (pe q) (cenV m q) 0 y * (gto (pe r) (cenV m r) 0 z * gto (pe s) (cenV m s) 0 z) / ‖y - z‖ = G m p q r s
  rw [gto_repulsion (hpq_pos p q) (hpq_pos r s)]
  simp [hermiteSum, hermiteCoulomb_eq, productCentre, cenV, Numerics.G, Numerics.Gf, Numerics.kp]
  ring


lemma one_body (Z0 Z1 Z2 : ℝ) (hZ : Z0 + Z1 + Z2 = 14) (h0 : 0 ≤ Z0) (h1 : 0 ≤ Z1) (h2 : 0 ≤ Z2)
    (C0 C1 C2 : Space) (u : Space → ℝ) (hu : Test u) :
    -98 * ∫ x, u x ^ 2 ≤ form₁ (fun y => -(Z0 / ‖y - C0‖ + Z1 / ‖y - C1‖ + Z2 / ‖y - C2‖)) u u := by
  have hw : Weight (fun y : Space => -(Z0 / ‖y - C0‖ + Z1 / ‖y - C1‖ + Z2 / ‖y - C2‖)) := by fun_prop
  rw [form₁_self hw hu.trial]
  --> ⊢ -98 * ∫ (x : Space), u x ^ 2 ≤ (∫ (x : Space), gradSq u x) / 2 + ∫ (x : Space), -(Z0 / ‖x - C0‖ + Z1 / ‖x - C1‖ + Z2 / ‖x - C2‖) * u x ^ 2
  have split := pot_split Z0 Z1 Z2 C0 C1 C2 u u hu.trial hu.trial
  --> split : ∫ (y : Space), -(Z0 / ‖y - C0‖ + Z1 / ‖y - C1‖ + Z2 / ‖y - C2‖) * (u y * u y) = (-(Z0 * ∫ (y : Space), 1 / ‖y - C0‖ * (u y * u y)) - Z1 * ∫ (y : Space), 1 / ‖y - C1‖ * (u y * u y)) - Z2 * ∫ (y : Space), 1 / ‖y - C2‖ * (u y * u y)
  simp only [← sq] at split
  --> split : ∫ (y : Space), … * u y ^ 2 = (-(Z0 * ∫ (y : Space), 1 / ‖y - C0‖ * u y ^ 2) - Z1 * ∫ (y : Space), 1 / ‖y - C1‖ * u y ^ 2) - Z2 * ∫ (y : Space), 1 / ‖y - C2‖ * u y ^ 2
  have k0 := coulomb_le hu C0 14
  --> k0 : 2 * 14 * ∫ (x : Space), 1 / ‖x - C0‖ * u x ^ 2 ≤ (∫ (x : Space), gradSq u x) + 14 ^ 2 * ∫ (x : Space), u x ^ 2
  have k1 := coulomb_le hu C1 14
  --> k1 : 2 * 14 * ∫ (x : Space), 1 / ‖x - C1‖ * u x ^ 2 ≤ (∫ (x : Space), gradSq u x) + 14 ^ 2 * ∫ (x : Space), u x ^ 2
  have k2 := coulomb_le hu C2 14
  --> k2 : 2 * 14 * ∫ (x : Space), 1 / ‖x - C2‖ * u x ^ 2 ≤ (∫ (x : Space), gradSq u x) + 14 ^ 2 * ∫ (x : Space), u x ^ 2
  have m0 := mul_le_mul_of_nonneg_left k0 h0
  --> m0 : Z0 * (2 * 14 * ∫ (x : Space), 1 / ‖x - C0‖ * u x ^ 2) ≤ Z0 * ((∫ (x : Space), gradSq u x) + 14 ^ 2 * ∫ (x : Space), u x ^ 2)
  have m1 := mul_le_mul_of_nonneg_left k1 h1
  --> m1 : Z1 * (2 * 14 * ∫ (x : Space), 1 / ‖x - C1‖ * u x ^ 2) ≤ Z1 * ((∫ (x : Space), gradSq u x) + 14 ^ 2 * ∫ (x : Space), u x ^ 2)
  have m2 := mul_le_mul_of_nonneg_left k2 h2
  --> m2 : Z2 * (2 * 14 * ∫ (x : Space), 1 / ‖x - C2‖ * u x ^ 2) ≤ Z2 * ((∫ (x : Space), gradSq u x) + 14 ^ 2 * ∫ (x : Space), u x ^ 2)
  have hs : (Z0 + Z1 + Z2) * ((∫ x, gradSq u x) + 14 ^ 2 * ∫ x, u x ^ 2) = 14 * ((∫ x, gradSq u x) + 14 ^ 2 * ∫ x, u x ^ 2) := by
    rw [hZ]
  rw [split]
  --> ⊢ -98 * ∫ (x : Space), u x ^ 2 ≤ (∫ (x : Space), gradSq u x) / 2 + ((-(Z0 * ∫ (y : Space), 1 / ‖y - C0‖ * u y ^ 2) - Z1 * ∫ (y : Space), 1 / ‖y - C1‖ * u y ^ 2) - Z2 * ∫ (y : Space), 1 / ‖y - C2‖ * u y ^ 2)
  nlinarith [m0, m1, m2, hs]

lemma pt_bound (nuc : List (ℝ × Space)) (x : Config 14) :
    ∑ i : Fin 14, -((nuc.map fun n => n.1 / ‖x i - n.2‖).sum) ≤ coulomb nuc x := by
  unfold coulomb
  --> ⊢ … ≤ ∑ i, (∑ j < i, 1 / ‖x i - x j‖ - (List.map (fun n => n.1 / ‖x i - n.2‖) nuc).sum)
  apply Finset.sum_le_sum
  --> ⊢ ∀ i ∈ Finset.univ, … ≤ ∑ j < i, 1 / ‖x i - x j‖ - …
  intro i _
  --> i : Fin 14;  a✝ : i ∈ Finset.univ
  have := Finset.sum_nonneg (fun j (_ : j ∈ Finset.Iio i) => (by positivity : (0:ℝ) ≤ 1 / ‖x i - x j‖))
  --> this : 0 ≤ ∑ i_1 < i, 1 / ‖x i - x i_1‖
  linarith

lemma lower_gen (m : ℕ) (nuc : List (ℝ × Space)) (hnuc : nuc = nucleiOf 3 (Numerics.Zn m) (Numerics.Xn m))
    (hZ : Numerics.Zn m 0 + Numerics.Zn m 1 + Numerics.Zn m 2 = 14)
    (hZ0 : 0 ≤ Numerics.Zn m 0) (hZ1 : 0 ≤ Numerics.Zn m 1) (hZ2 : 0 ≤ Numerics.Zn m 2)
    (hZp : ∀ a, 0 ≤ Numerics.Zn m a) (c : ℝ) (hc : c ≤ nuclearRepulsion nuc) :
    -1372 + c ≤ (molecule 14 7 nuc).groundEnergy := by
  have hreg := regular_molecule 14 7 nuc
  --> hreg : Regular (molecule 14 7 nuc)
  rw [hreg.le_groundEnergy_iff]
  --> ⊢ AtLeast (molecule 14 7 nuc) (-1372 + c)
  intro ψ hψ hP
  --> ψ : (Fin 14 → Space) → ℝ;  hψ : Test ψ;  hP : (molecule 14 7 nuc).Allowed ψ
  --> ⊢ (-1372 + c) * ∫ (x : Fin 14 → Space), ψ x ^ 2 ≤ (molecule 14 7 nuc).energy ψ
  have hT : Trial ψ := hψ.trial
  have hW := hreg.weight
  --> hW : Weight (molecule 14 7 nuc).potential
  have hv_eq : (fun y : Space => -((nuc.map fun n => n.1 / ‖y - n.2‖).sum)) =
      fun y => -(Numerics.Zn m 0 / ‖y - !₂[Numerics.Xn m 0 0, Numerics.Xn m 0 1, Numerics.Xn m 0 2]‖
      + Numerics.Zn m 1 / ‖y - !₂[Numerics.Xn m 1 0, Numerics.Xn m 1 1, Numerics.Xn m 1 2]‖
      + Numerics.Zn m 2 / ‖y - !₂[Numerics.Xn m 2 0, Numerics.Xn m 2 1, Numerics.Xn m 2 2]‖) := by
    funext y; /-> y : Space  ⊢ -(List.map (fun n => n.1 / ‖y - n.2‖) nuc).sum = -(Zn m 0 / ‖y - !₂[Xn m 0 0, Xn m 0 1, Xn m 0 2]‖ + Zn m 1 / ‖y - !₂[Xn m 1 0, Xn m 1 1, Xn m 1 2]‖ + Zn m 2 / ‖y - !₂[Xn m 2 0, Xn m 2 1, Xn m 2 2]‖) -/ rw [hnuc, pot_list]
  have hvw : Weight (fun y : Space => -((nuc.map fun n => n.1 / ‖y - n.2‖).sum)) := by
    rw [hv_eq]; /-> ⊢ Weight fun y => -(Zn m 0 / ‖y - !₂[Xn m 0 0, Xn m 0 1, Xn m 0 2]‖ + Zn m 1 / ‖y - !₂[Xn m 1 0, Xn m 1 1, Xn m 1 2]‖ + Zn m 2 / ‖y - !₂[Xn m 2 0, Xn m 2 1, Xn m 2 2]‖) -/ fun_prop
  have hone : ∀ u : Space → ℝ, Test u → -98 * ∫ x, u x ^ 2 ≤
      form₁ (fun y : Space => -((nuc.map fun n => n.1 / ‖y - n.2‖).sum)) u u := by
    intro u hu
    --> u : Space → ℝ;  hu : Test u
    rw [hv_eq]
    --> ⊢ -98 * ∫ (x : Space), u x ^ 2 ≤ form₁ (fun y => -(Zn m 0 / ‖y - !₂[Xn m 0 0, Xn m 0 1, Xn m 0 2]‖ + Zn m 1 / ‖y - !₂[Xn m 1 0, Xn m 1 1, Xn m 1 2]‖ + Zn m 2 / ‖y - !₂[Xn m 2 0, Xn m 2 1, Xn m 2 2]‖)) u u
    exact one_body _ _ _ hZ hZ0 hZ1 hZ2 _ _ _ u hu
  have hvi : ∀ i : Fin 14, Weight (fun x : Config 14 => -((nuc.map fun n => n.1 / ‖x i - n.2‖).sum)) := by
    intro i
    --> i : Fin 14
    have e : (fun x : Config 14 => -((nuc.map fun n => n.1 / ‖x i - n.2‖).sum)) =
        fun x => -(Numerics.Zn m 0 / ‖x i - !₂[Numerics.Xn m 0 0, Numerics.Xn m 0 1, Numerics.Xn m 0 2]‖
        + Numerics.Zn m 1 / ‖x i - !₂[Numerics.Xn m 1 0, Numerics.Xn m 1 1, Numerics.Xn m 1 2]‖
        + Numerics.Zn m 2 / ‖x i - !₂[Numerics.Xn m 2 0, Numerics.Xn m 2 1, Numerics.Xn m 2 2]‖) := by
      funext x; /-> x : Config 14  ⊢ -(List.map (fun n => n.1 / ‖x i - n.2‖) nuc).sum = -(Zn m 0 / ‖x i - !₂[Xn m 0 0, Xn m 0 1, Xn m 0 2]‖ + Zn m 1 / ‖x i - !₂[Xn m 1 0, Xn m 1 1, Xn m 1 2]‖ + Zn m 2 / ‖x i - !₂[Xn m 2 0, Xn m 2 1, Xn m 2 2]‖) -/ rw [hnuc, pot_list]
    rw [e]; /-> ⊢ Weight fun x => -(Zn m 0 / ‖x i - !₂[Xn m 0 0, Xn m 0 1, Xn m 0 2]‖ + Zn m 1 / ‖x i - !₂[Xn m 1 0, Xn m 1 1, Xn m 1 2]‖ + Zn m 2 / ‖x i - !₂[Xn m 2 0, Xn m 2 1, Xn m 2 2]‖) -/ fun_prop
  have hpt : ∀ x : Config 14, (∑ i : Fin 14, -((nuc.map fun n => n.1 / ‖x i - n.2‖).sum)) + nuclearRepulsion nuc ≤
      (molecule 14 7 nuc).potential x := by
    intro x
    --> x : Config 14
    show _ ≤ coulomb nuc x + nuclearRepulsion nuc
    --> ⊢ … ≤ coulomb nuc x + nuclearRepulsion nuc
    linarith [pt_bound nuc x]
  have hVs : Weight (fun x : Config 14 => ∑ i : Fin 14, -((nuc.map fun n => n.1 / ‖x i - n.2‖).sum)) := by
    have e : (fun x : Config 14 => ∑ i : Fin 14, -((nuc.map fun n => n.1 / ‖x i - n.2‖).sum)) =
        fun x => ∑ i : Fin 14, -(Numerics.Zn m 0 / ‖x i - !₂[Numerics.Xn m 0 0, Numerics.Xn m 0 1, Numerics.Xn m 0 2]‖
        + Numerics.Zn m 1 / ‖x i - !₂[Numerics.Xn m 1 0, Numerics.Xn m 1 1, Numerics.Xn m 1 2]‖
        + Numerics.Zn m 2 / ‖x i - !₂[Numerics.Xn m 2 0, Numerics.Xn m 2 1, Numerics.Xn m 2 2]‖) := by
      funext x; /-> x : Config 14  ⊢ ∑ i, -(List.map (fun n => n.1 / ‖x i - n.2‖) nuc).sum = ∑ i, -(Zn m 0 / ‖x i - !₂[Xn m 0 0, Xn m 0 1, Xn m 0 2]‖ + Zn m 1 / ‖x i - !₂[Xn m 1 0, Xn m 1 1, Xn m 1 2]‖ + Zn m 2 / ‖x i - !₂[Xn m 2 0, Xn m 2 1, Xn m 2 2]‖) -/ simp only [hnuc, pot_list]
    rw [e]; /-> ⊢ Weight fun x => ∑ i, -(Zn m 0 / ‖x i - !₂[Xn m 0 0, Xn m 0 1, Xn m 0 2]‖ + Zn m 1 / ‖x i - !₂[Xn m 1 0, Xn m 1 1, Xn m 1 2]‖ + Zn m 2 / ‖x i - !₂[Xn m 2 0, Xn m 2 1, Xn m 2 2]‖) -/ fun_prop
  have hC : Weight (fun _ : Config 14 => nuclearRepulsion nuc) := Weight.const _
  --> hC : Weight fun x => nuclearRepulsion nuc
  have hle := Energy.integral_le (Weight.add hVs hC) hW hpt hT
  --> hle : ∫ (x : Config 14), (∑ i, -(List.map (fun n => n.1 / ‖x i - n.2‖) nuc).sum + nuclearRepulsion nuc) * ψ x ^ 2 ≤ ∫ (x : Config 14), (molecule 14 7 nuc).potential x * ψ x ^ 2
  have hsplit := Energy.integral_plus hVs hC hT
  --> hsplit : ∫ (x : Config 14), (∑ i, -(List.map (fun n => n.1 / ‖x i - n.2‖) nuc).sum + nuclearRepulsion nuc) * ψ x ^ 2 = (∫ (x : Config 14), (∑ i, -(List.map (fun n => n.1 / ‖x i - n.2‖) nuc).sum) * ψ x ^ 2) + ∫ (x : Config 14), nuclearRepulsion nuc * ψ x ^ 2
  have hA : ∫ x : Config 14, (∑ i : Fin 14, -((nuc.map fun n => n.1 / ‖x i - n.2‖).sum)) * ψ x ^ 2 =
      ∑ i : Fin 14, ∫ x : Config 14, -((nuc.map fun n => n.1 / ‖x i - n.2‖).sum) * ψ x ^ 2 := by
    simp only [Finset.sum_mul]
    --> ⊢ ∫ (x : Config 14), ∑ i, … = ∑ i, ∫ (x : Config 14), -(List.map (fun n => n.1 / ‖x i - n.2‖) nuc).sum * ψ x ^ 2
    exact integral_finset_sum _ fun i _ => Energy.integrable (hvi i) hT
  have hmass : ∀ i : Fin 14, (molecule 14 7 nuc).mass i = 1 := fun i => rfl
  have f0 := filling_spin (N := 14) (up := 7) (n := 0) (M := fun _ _ => 0) (f := fun _ => fun _ => 0)
    (e := -98) 0 (by norm_num) hP hψ hvw (fun a ha => absurd ha (Nat.not_lt_zero _))
    (by unfold psd; intro x; simp) (fun u hu => by simpa using hone u hu)
  --> f0 : (↑(spinCount 14 7 0) * -98 - ∑ a ∈ Finset.range 0, ∑ b ∈ Finset.range 0, 0 * ∫ (y : Space), 0 * 0) * ∫ (x : Config 14), ψ x ^ 2 ≤ ∑ i with spin 7 i = 0, ((∫ (x : Config 14), gradSqOf i ψ x) / 2 + ∫ (x : Config 14), -(List.map (fun n => n.1 / ‖x i - n.2‖) nuc).sum * ψ x ^ 2)
  have f1 := filling_spin (N := 14) (up := 7) (n := 0) (M := fun _ _ => 0) (f := fun _ => fun _ => 0)
    (e := -98) 1 (by norm_num) hP hψ hvw (fun a ha => absurd ha (Nat.not_lt_zero _))
    (by unfold psd; intro x; simp) (fun u hu => by simpa using hone u hu)
  --> f1 : (↑(spinCount 14 7 1) * -98 - ∑ a ∈ Finset.range 0, ∑ b ∈ Finset.range 0, 0 * ∫ (y : Space), 0 * 0) * ∫ (x : Config 14), ψ x ^ 2 ≤ ∑ i with spin 7 i = 1, ((∫ (x : Config 14), gradSqOf i ψ x) / 2 + ∫ (x : Config 14), -(List.map (fun n => n.1 / ‖x i - n.2‖) nuc).sum * ψ x ^ 2)
  have hs := add_spins (by simpa [spinCount] using f0) (by simpa [spinCount] using f1)
  --> hs : -(7 * 98 * ∫ (x : Config 14), ψ x ^ 2) + -(7 * 98 * ∫ (x : Config 14), ψ x ^ 2) ≤ ∑ i, ((∫ (x : Config 14), gradSqOf i ψ x) / 2 + ∫ (x : Config 14), -((List.map (fun n => n.1 / ‖x i - n.2‖) nuc).sum * ψ x ^ 2))
  have hI : 0 ≤ ∫ x : Config 14, ψ x ^ 2 := integral_nonneg fun x => sq_nonneg _
  have hEI : c * ∫ x : Config 14, ψ x ^ 2 ≤ nuclearRepulsion nuc * ∫ x : Config 14, ψ x ^ 2 :=
    mul_le_mul_of_nonneg_right hc hI
  have hcE : ∫ x : Config 14, nuclearRepulsion nuc * ψ x ^ 2 = nuclearRepulsion nuc * ∫ x : Config 14, ψ x ^ 2 :=
    integral_const_mul _ _
  have he : ∑ i : Fin 14, (∫ x : Config 14, gradSqOf i ψ x) / (2 * (molecule 14 7 nuc).mass i) =
      ∑ i : Fin 14, (∫ x : Config 14, gradSqOf i ψ x) / 2 :=
    Finset.sum_congr rfl fun i _ => by rw [hmass i, mul_one]
  have hle2 : ∫ x : Config 14, ((∑ i : Fin 14, -((nuc.map fun n => n.1 / ‖x i - n.2‖).sum)) + nuclearRepulsion nuc) * ψ x ^ 2
      ≤ ∫ x : Config 14, (molecule 14 7 nuc).potential x * ψ x ^ 2 := hle
  have hsp2 : ∫ x : Config 14, ((∑ i : Fin 14, -((nuc.map fun n => n.1 / ‖x i - n.2‖).sum)) + nuclearRepulsion nuc) * ψ x ^ 2
      = (∑ i : Fin 14, ∫ x : Config 14, -((nuc.map fun n => n.1 / ‖x i - n.2‖).sum) * ψ x ^ 2)
        + nuclearRepulsion nuc * ∫ x : Config 14, ψ x ^ 2 := by
    rw [← hA, ← hcE]; /-> ⊢ … = (∫ (x : Config 14), (∑ i, …) * ψ x ^ 2) + ∫ (x : Config 14), nuclearRepulsion nuc * ψ x ^ 2 -/ exact hsplit
  rw [Finset.sum_add_distrib] at hs
  --> hs : … ≤ ∑ x, (∫ (x_1 : Config 14), gradSqOf x ψ x_1) / 2 + ∑ x, ∫ (x_1 : Config 14), -((List.map (fun n => n.1 / ‖x_1 x - n.2‖) nuc).sum * ψ x_1 ^ 2)
  simp only [← neg_mul] at hs
  --> hs : (-7 * 98 * ∫ (x : Config 14), ψ x ^ 2) + -7 * 98 * ∫ (x : Config 14), ψ x ^ 2 ≤ … + ∑ x, ∫ (x_1 : Config 14), -… * ψ x_1 ^ 2
  rw [energy_eq hW hT, he]
  --> ⊢ … ≤ ∑ i, (∫ (x : Config 14), gradSqOf i ψ x) / 2 + ∫ (x : Fin 14 → Space), (molecule 14 7 nuc).potential x * ψ x ^ 2
  linarith [hle2, hsp2, hs, hEI, hI]

lemma g_fun (m p q r s : ℕ) : ∫ y, ∫ z, (bas m p * bas m q) y * (bas m r * bas m s) z / ‖y - z‖ =
    Numerics.G m p q r s := g_eq m p q r s

lemma upper_gen (m : ℕ) (hpos : ∀ i < 7, 0 < Numerics.W m i i) (nuc : List (ℝ × Space))
    (hnuc : nuc = nucleiOf 3 (Numerics.Zn m) (Numerics.Xn m)) :
    (molecule 14 7 nuc).groundEnergy ≤ Numerics.Ecal m := by
  have hα := orbitals_U m hpos
  --> hα : Orbitals 7 (combine NP (bas m) fun i p => U m i p)
  obtain ⟨hT, hP, hn⟩ := occupy_spec hα hα (by norm_num : 7 + 7 = 14)
  --> hT : Trial (occupy 14 7 (combine NP (bas m) fun i p => U m i p) (combine NP (bas m) fun i p => U m i p))
  --> hP : Pauli 7 (occupy 14 7 (combine NP (bas m) fun i p => U m i p) (combine NP (bas m) fun i p => U m i p))
  --> hn : ∫ (x : Config 14), occupy 14 7 (combine NP (bas m) fun i p => U m i p) (combine NP (bas m) fun i p => U m i p) x ^ 2 = 1
  have hadm := Smoothable.admits (smoothable_pauli 7) hT hP
  --> hadm : Admits (Pauli 7) (occupy 14 7 (combine NP (bas m) fun i p => U m i p) (combine NP (bas m) fun i p => U m i p))
  refine (regular_molecule 14 7 nuc).groundEnergy_le hadm (by rw [hn]; norm_num) ?_
  --> ⊢ (molecule 14 7 nuc).energy (occupy 14 7 (combine NP (bas m) fun i p => U m i p) (combine NP (bas m) fun i p => U m i p)) ≤ Ecal m * ∫ (x : Config 14), occupy 14 7 (combine NP (bas m) fun i p => U m i p) (combine NP (bas m) fun i p => U m i p) x ^ 2
  rw [hn, mul_one, ← form_self]
  --> ⊢ form (molecule 14 7 nuc) … (occupy 14 7 … …) ≤ Ecal m
  have hd := (elements_molecule 14 7 nuc).density (U := fun i p => Numerics.U m i p)
    (V := fun i p => Numerics.U m i p) (P := fun p q => Numerics.Pm m p q)
    (Q := fun p q => Numerics.Pm m p q) (fun p _ => bas_trial m p) hα hα (by norm_num)
    (fun p q => rfl) (fun p q => rfl)
  rw [hd]
  have hh : ∀ p q, form₁ (fun y : Space => -(nuc.map fun n => n.1 / ‖y - n.2‖).sum) (bas m p) (bas m q)
      = Numerics.H m p q := fun p q => h_eq m p q nuc hnuc
  simp only [hh, g_fun]
  --> ⊢ nuclearRepulsion nuc + ∑ x ∈ Finset.range NP, ∑ x_1 ∈ Finset.range NP, (Pm m x x_1 + Pm m x x_1) * H m x x_1 + (∑ x ∈ Finset.range NP, ∑ x_1 ∈ Finset.range NP, ∑ x_2 ∈ Finset.range NP, ∑ x_3 ∈ Finset.range NP, ((Pm m x x_1 + Pm m x x_1) * (Pm m x_2 x_3 + Pm m x_2 x_3) - Pm m x x_3 * Pm m x_1 x_2 - Pm m x x_3 * Pm m x_1 x_2) * G m x x_1 x_2 x_3) / 2 ≤ Ecal m
  rw [nuc_eq m nuc hnuc]
  --> ⊢ Enuc m + … + … ≤ Ecal m
  simp only [Numerics.Ecal]
  --> ⊢ … ≤ Enuc m + ∑ x ∈ Finset.range NP, ∑ x_1 ∈ Finset.range NP, (Pm m x x_1 + Pm m x x_1) * H m x x_1 + (∑ x ∈ Finset.range NP, ∑ x_1 ∈ Finset.range NP, ∑ x_2 ∈ Finset.range NP, ∑ x_3 ∈ Finset.range NP, ((Pm m x x_1 + Pm m x x_1) * (Pm m x_2 x_3 + Pm m x_2 x_3) - Pm m x x_3 * Pm m x_1 x_2 - Pm m x x_3 * Pm m x_1 x_2) * G m x x_1 x_2 x_3) / 2
  exact le_refl _

end Main

theorem main : Facts → Claim (-1260.6) ∧ ¬Claim (1260.7) := by
  intro h
  --> h : Facts
  obtain ⟨hpos, hA, hB, hEA, hEB, -⟩ := h
  --> hpos : ∀ m < 2, ∀ i < NO, W m i i > 0;  hA : Ecal 0 ≤ -87.5;  hB : Ecal 1 ≤ -87.4;  hEA : Enuc 0 ≥ 24
  --> hEB : Enuc 1 ≥ 23.9
  have hnucA : geometryA = nucleiOf 3 (Numerics.Zn 0) (Numerics.Xn 0) := by
    unfold geometryA nucleiOf
    --> ⊢ [(7, !₂[0, 0, -0.812]), (6, !₂[0, 0, 1.397]), (1, !₂[0, 0, -2.692])] = List.map (fun a => (Zn 0 a, !₂[Xn 0 a 0, Xn 0 a 1, Xn 0 a 2])) (List.range 3)
    simp [Numerics.Zn, Numerics.Xn, List.range_succ] <;> norm_num
  have hnucB : geometryB = nucleiOf 3 (Numerics.Zn 1) (Numerics.Xn 1) := by
    unfold geometryB nucleiOf
    --> ⊢ [(6, !₂[0, 0, -0.946]), (7, !₂[0, 0, 1.233]), (1, !₂[0, 0, -2.959])] = List.map (fun a => (Zn 1 a, !₂[Xn 1 a 0, Xn 1 a 1, Xn 1 a 2])) (List.range 3)
    simp [Numerics.Zn, Numerics.Xn, List.range_succ] <;> norm_num
  have hZA : Numerics.Zn 0 0 + Numerics.Zn 0 1 + Numerics.Zn 0 2 = 14 := by
    simp [Numerics.Zn] <;> norm_num
  have hZB : Numerics.Zn 1 0 + Numerics.Zn 1 1 + Numerics.Zn 1 2 = 14 := by
    simp [Numerics.Zn] <;> norm_num
  have hZp : ∀ m a, 0 ≤ Numerics.Zn m a := by
    intro m a; unfold Numerics.Zn; /-> m a : ℕ  ⊢ 0 ≤ ↑(if m = 0 then if a = 0 then 7 else if a = 1 then 6 else 1 else if a = 0 then 6 else if a = 1 then 7 else 1) -/ split_ifs <;> norm_num
  have hposA : ∀ i < 7, 0 < Numerics.W 0 i i := fun i hi =>
    hpos 0 (by norm_num) i (by unfold Numerics.NO; /-> i : ℕ;  hi : i < 7  ⊢ i < 7 -/ exact hi)
  have hposB : ∀ i < 7, 0 < Numerics.W 1 i i := fun i hi =>
    hpos 1 (by norm_num) i (by unfold Numerics.NO; exact hi)
  have hcA : (24 : ℝ) ≤ nuclearRepulsion geometryA := by
    rw [Main.nuc_eq 0 geometryA hnucA]; /-> ⊢ 24 ≤ Enuc 0 -/ exact hEA
  have hcB : (23.9 : ℝ) ≤ nuclearRepulsion geometryB := by
    rw [Main.nuc_eq 1 geometryB hnucB]; /-> ⊢ 23.9 ≤ Enuc 1 -/ exact hEB
  have gAlo := Main.lower_gen 0 geometryA hnucA hZA (hZp 0 0) (hZp 0 1) (hZp 0 2) (hZp 0) 24 hcA
  --> gAlo : -1372 + 24 ≤ (molecule 14 7 geometryA).groundEnergy
  have gBlo := Main.lower_gen 1 geometryB hnucB hZB (hZp 1 0) (hZp 1 1) (hZp 1 2) (hZp 1) 23.9 hcB
  --> gBlo : -1372 + 23.9 ≤ (molecule 14 7 geometryB).groundEnergy
  have gAup := le_trans (Main.upper_gen 0 hposA geometryA hnucA) hA
  --> gAup : (molecule 14 7 geometryA).groundEnergy ≤ -87.5
  have gBup := le_trans (Main.upper_gen 1 hposB geometryB hnucB) hB
  --> gBup : (molecule 14 7 geometryB).groundEnergy ≤ -87.4
  unfold Claim quantity
  --> ⊢ -1260.6 ≤ (molecule 14 7 geometryA).groundEnergy - (molecule 14 7 geometryB).groundEnergy ∧ ¬1260.7 ≤ (molecule 14 7 geometryA).groundEnergy - (molecule 14 7 geometryB).groundEnergy
  constructor
  --> ⊢ -1260.6 ≤ (molecule 14 7 geometryA).groundEnergy - (molecule 14 7 geometryB).groundEnergy
  · norm_num at gAlo gBlo gAup gBup ⊢
    --> gAlo : -1348 ≤ (molecule 14 7 geometryA).groundEnergy
    --> gBlo : -(13481 / 10) ≤ (molecule 14 7 geometryB).groundEnergy
    --> gAup : (molecule 14 7 geometryA).groundEnergy ≤ -(175 / 2)
    --> gBup : (molecule 14 7 geometryB).groundEnergy ≤ -(437 / 5)
    --> ⊢ (molecule 14 7 geometryB).groundEnergy ≤ (molecule 14 7 geometryA).groundEnergy + 6303 / 5
    linarith
  --> ⊢ ¬1260.7 ≤ (molecule 14 7 geometryA).groundEnergy - (molecule 14 7 geometryB).groundEnergy
  · intro hc
    --> hc : 1260.7 ≤ (molecule 14 7 geometryA).groundEnergy - (molecule 14 7 geometryB).groundEnergy
    --> ⊢ False
    norm_num at gAlo gBlo gAup gBup hc
    --> gAlo : -1348 ≤ (molecule 14 7 geometryA).groundEnergy
    --> gBlo : -(13481 / 10) ≤ (molecule 14 7 geometryB).groundEnergy
    --> gAup : (molecule 14 7 geometryA).groundEnergy ≤ -(175 / 2)
    --> gBup : (molecule 14 7 geometryB).groundEnergy ≤ -(437 / 5)
    --> hc : 12607 / 10 ≤ (molecule 14 7 geometryA).groundEnergy - (molecule 14 7 geometryB).groundEnergy
    linarith
end
```
